# Ionisation energy of SiN¹³⁺: bounds proved in Lean

## Problem

I want rigorous lower and upper bounds on the ionisation energy of SiN¹³⁺ with its nuclei 1.1 bohr apart, in hartree. That is the ground-state energy with 7 electrons minus that with 8, at the same positions of the nuclei. The Hamiltonian is the nonrelativistic Coulomb one, with fixed point nuclei, and each energy includes their repulsion. The Lean file below gives their positions in bohr. Each energy is the infimum over states of every spin.

## Result

The exact value is between 0.0 and 59.00.

## The claim in Lean 4

```lean
import Mathlib

open MeasureTheory

abbrev Space := EuclideanSpace ℝ (Fin 3)

/-- `N` quantum particles: their masses, their potential energy, and a condition on their wave function. -/
structure Particles (N : ℕ) where
  mass : Fin N → ℝ
  potential : (Fin N → Space) → ℝ
  Allowed : ((Fin N → Space) → ℝ) → Prop

def Particles.IsState {N : ℕ} (S : Particles N) (ψ : (Fin N → Space) → ℝ) : Prop :=
  ContDiff ℝ (⊤ : ℕ∞) ψ ∧ HasCompactSupport ψ ∧ S.Allowed ψ ∧ ∫ x, ψ x ^ 2 = 1

noncomputable def kinetic {N : ℕ} (mass : Fin N → ℝ) (ψ : (Fin N → Space) → ℝ)
    (x : Fin N → Space) : ℝ :=
  ∑ i, ∑ k, fderiv ℝ ψ x (Pi.single i (EuclideanSpace.single k 1)) ^ 2 / (2 * mass i)

noncomputable def Particles.energy {N : ℕ} (S : Particles N) (ψ : (Fin N → Space) → ℝ) : ℝ :=
  ∫ x, (kinetic S.mass ψ x + S.potential x * ψ x ^ 2)

noncomputable def Particles.groundEnergy {N : ℕ} (S : Particles N) : ℝ :=
  sInf (S.energy '' {ψ | S.IsState ψ})

/-- The Pauli principle for electrons, of which the first `up` have spin up and the rest spin down. -/
def Pauli {N : ℕ} (up : ℕ) (ψ : (Fin N → Space) → ℝ) : Prop :=
  ∀ i j : Fin N, i ≠ j → (i.val < up ↔ j.val < up) → ∀ x, ψ (x ∘ Equiv.swap i j) = -ψ x

/-- The Coulomb energy of electrons at `x`, among nuclei given as (charge, position). -/
noncomputable def coulomb {N : ℕ} (nuclei : List (ℝ × Space)) (x : Fin N → Space) : ℝ :=
  ∑ i, ((∑ j ∈ Finset.Iio i, 1 / ‖x i - x j‖) - (nuclei.map fun n => n.1 / ‖x i - n.2‖).sum)

/-- The Coulomb repulsion of the nuclei, with each pair counted once. -/
noncomputable def nuclearRepulsion : List (ℝ × Space) → ℝ
  | [] => 0
  | n :: rest => (rest.map fun m => n.1 * m.1 / ‖n.2 - m.2‖).sum + nuclearRepulsion rest

/-- `N` electrons, `up` of them with spin up, among fixed nuclei. -/
noncomputable def molecule (N up : ℕ) (nuclei : List (ℝ × Space)) : Particles N where
  mass _ := 1
  potential x := coulomb nuclei x + nuclearRepulsion nuclei
  Allowed := Pauli up

/-- The same particles, with a further condition on their wave function. -/
def Particles.restrict {N : ℕ} (S : Particles N) (P : ((Fin N → Space) → ℝ) → Prop) : Particles N :=
  { S with Allowed := fun ψ => S.Allowed ψ ∧ P ψ }

/-- The same particles, with `V` added to their potential energy. -/
def Particles.perturb {N : ℕ} (S : Particles N) (V : (Fin N → Space) → ℝ) : Particles N :=
  { S with potential := fun x => S.potential x + V x }

/-- The energy levels, by the min-max principle. They are counted from 0, with multiplicity. -/
noncomputable def Particles.level {N : ℕ} (S : Particles N) (k : ℕ) : ℝ :=
  sInf {E | ∃ ψ : Fin (k + 1) → (Fin N → Space) → ℝ, ∀ c : Fin (k + 1) → ℝ, ∑ a, c a ^ 2 = 1 →
    S.IsState (∑ a, c a • ψ a) ∧ S.energy (∑ a, c a • ψ a) ≤ E}

noncomputable def mean {N : ℕ} (f ψ : (Fin N → Space) → ℝ) : ℝ :=
  ∫ x, f x * ψ x ^ 2

/-- The value of `A` in the ground state, or its least value if there are several: the lower limit of
`A ψ` as the energy of `ψ` tends to the lowest. -/
noncomputable def Particles.groundValue {N : ℕ} (S : Particles N) (A : ((Fin N → Space) → ℝ) → ℝ) : ℝ :=
  sSup {a | ∃ ε > 0, ∀ ψ, S.IsState ψ → S.energy ψ ≤ S.groundEnergy + ε → a ≤ A ψ}

noncomputable def nuclei : List (ℝ × Space) :=
  [(14, !₂[0, 0, -0.367]), (7, !₂[0, 0, 0.733])]

noncomputable def quantity : ℝ :=
  (molecule 7 4 nuclei).groundEnergy
    - (molecule 8 4 nuclei).groundEnergy

def Claim (bound : ℝ) : Prop :=
  bound ≤ quantity
```

No numerical facts are assumed, so `Facts` below is just `True`.

## Proof

Comments that start with `-->` or `/->` are Lean's own output: what is new in the first goal and its hypotheses before the next tactic, apart from very long entries. In them, … is a subterm that hasn't changed since that goal or hypothesis was last shown.

```lean
-- Left out here: 1158 repetitive declarations (Config, unit, unitOf, …, trial_internal).
section
open QM
noncomputable section
def ww (s:ℝ):ℝ := (389*s^(5:ℕ)/1000 + 509*s^(4:ℕ)/1000 - 7*s^(3:ℕ)/40 - 127*s^(2:ℕ)/250 + 157*s/200)
def dd (s:ℝ):ℝ := (389*s^(4:ℕ)/200 + 509*s^(3:ℕ)/250 - 21*s^(2:ℕ)/40 - 127*s/125 + 157/200)
def CC:ℝ := 3603/100
lemma poly (s:ℝ) (h0:s≠0) (h1:s-1≠0): (1-ww s^(2:ℕ))^2*(49/2+70/11/|s-1|)+4*ww s^(2:ℕ)*(49/8+140/11/|s|)+200/121*dd s^(2:ℕ) ≤ CC*(1+ww s^(2:ℕ))^2 := by
  obtain h|⟨h,h'⟩|h : s≤0 ∨ (0 ≤ s ∧ s≤1) ∨ 1 ≤ s := by grind
  · have k : 0≤(26401445932273*s^(20:ℕ)/100000000000000 + 420075938139993*s^(19:ℕ)/275000000000000 + 1729995493895099*s^(18:ℕ)/550000000000000 + 173920310864591*s^(17:ℕ)/137500000000000 - 296989672940769*s^(16:ℕ)/100000000000000 + 555988234804857*s^(15:ℕ)/275000000000000 + … (the rest is mostly numbers)

lemma dw (s:ℝ): HasDerivAt ww (dd s) s := by
  have h: DifferentiableAt ℝ ww s := by unfold ww; /-> ⊢ DifferentiableAt ℝ (fun s => 389 * s ^ 5 / 1000 + 509 * s ^ 4 / 1000 - 7 * s ^ 3 / 40 - 127 * s ^ 2 / 250 + 157 * s / 200) s -/ fun_prop
  refine h.hasDerivAt.congr_deriv ?_
  --> ⊢ deriv ww s = dd s
  unfold ww dd
  --> ⊢ deriv (fun s => 389 * s ^ 5 / 1000 + 509 * s ^ 4 / 1000 - 7 * s ^ 3 / 40 - 127 * s ^ 2 / 250 + 157 * s / 200) s = 389 * s ^ 4 / 200 + 509 * s ^ 3 / 250 - 21 * s ^ 2 / 40 - 127 * s / 125 + 157 / 200
  simp (disch:=fun_prop) only [deriv_fun_add,deriv_fun_sub,deriv_div_const,deriv_const_mul_field,deriv_pow_field,deriv_id'']
  --> ⊢ 389 * (↑5 * s ^ (5 - 1)) / 1000 + 509 * (↑4 * s ^ (4 - 1)) / 1000 - 7 * (↑3 * s ^ (3 - 1)) / 40 - 127 * (↑2 * s ^ (2 - 1)) / 250 + deriv (HMul.hMul 157) s / 200 = …
  norm_num <;> ring
def ss (y:Space):ℝ := (y 2+0.367)/1.1
def ca (y:Space) := (1-ww (ss y)^2)/(1+ww (ss y)^2)
def cb (y:Space) := 2*ww (ss y)/(1+ww (ss y)^2)
@[fun_prop] lemma sa: ContDiff ℝ (⊤:ℕ∞) ca := ContDiff.div (by unfold ww ss; fun_prop) (by unfold ww ss; fun_prop) (fun _=>by positivity)
@[fun_prop] lemma sb: ContDiff ℝ (⊤:ℕ∞) cb := ContDiff.div (by unfold ww ss; fun_prop) (by unfold ww ss; fun_prop) (fun _=>by positivity)
lemma ab (y): ca y^2+cb y^2=1 := by unfold ca cb; field_simp; /-> ⊢ (1 - ww (ss y) ^ 2) ^ 2 + ww (ss y) ^ 2 * 2 ^ 2 = (1 + ww (ss y) ^ 2) ^ 2 -/ ring
lemma ps (k y): pd (unit k) ss y=(if 2=k then 1 else 0)/1.1 := by
  unfold ss
  --> ⊢ pd (unit k) (fun y => (y.ofLp 2 + 0.367) / 1.1) y = (if 2 = k then 1 else 0) / 1.1
  rw [pd_div_const,pd_add (by fun_prop) (by fun_prop),pd_const,pd_coord,add_zero]
lemma gr {u:Space→ℝ} (hu:Test u) (y): gradSq (fun y=>ca y*u y) y+gradSq (fun y=>cb y*u y) y=gradSq u y+400/121*dd (ss y)^2/(1+ww (ss y)^2)^2*u y^2 := by
  have d:=dw (ss y)
  --> d : HasDerivAt ww (dd (ss y)) (ss y)
  have e:DifferentiableAt ℝ ss y := by unfold ss; /-> ⊢ DifferentiableAt ℝ (fun y => (y.ofLp 2 + 0.367) / 1.1) y -/ fun_prop
  have a (v): pd v ca y=_ := pd_comp (v:=v) (((d.fun_pow 2).const_sub 1).fun_div ((d.fun_pow 2).const_add 1) (by positivity)) e
  --> a : ∀ (v : Space), pd v ca y = (-(↑2 * ww (ss y) ^ (2 - 1) * dd (ss y)) * (1 + ww (ss y) ^ 2) - (1 - ww (ss y) ^ 2) * (↑2 * ww (ss y) ^ (2 - 1) * dd (ss y))) / (1 + ww (ss y) ^ 2) ^ 2 * pd v ss y
  have b (v): pd v cb y=_ := pd_comp (v:=v) ((d.const_mul 2).fun_div ((d.fun_pow 2).const_add 1) (by positivity)) e
  --> b : ∀ (v : Space), pd v cb y = (2 * dd (ss y) * (1 + ww (ss y) ^ 2) - 2 * ww (ss y) * (↑2 * ww (ss y) ^ (2 - 1) * dd (ss y))) / (1 + ww (ss y) ^ 2) ^ 2 * pd v ss y
  simp only [gradSq,pd_mul (sa.differentiable (by simp) y) hu.differentiableAt,pd_mul (sb.differentiable (by simp) y) hu.differentiableAt,a,b,ps,Fin.sum_univ_three]
  simp [ca,cb]
  field_simp
  ring
def pA:Space := !₂[0,0,-0.367]
def pB:Space := !₂[0,0,0.733]
def vv (y:Space):ℝ := -14/‖y-pA‖+ -7/‖y-pB‖
@[fun_prop] lemma wv: Weight vv := by unfold vv; /-> ⊢ Weight fun y => -14 / ‖y - pA‖ + -7 / ‖y - pB‖ -/ fun_prop
lemma pt (y) (h0:ss y≠0) (h1:ss y≠1): ca y^2*(49/2+7/‖y-pB‖)+cb y^2*(49/8+14/‖y-pA‖)+200/121*dd (ss y)^2/(1+ww (ss y)^2)^2≤CC := by
  have h2:=sub_ne_zero.2 h1
  --> h2 : ss y - 1 ≠ 0
  have k (z:Space) (t:ℝ) (h:z 2=1.1*t): 1.1*|t|≤‖z‖ := by
    have:=PiLp.norm_apply_le z 2
    --> this : ‖z.ofLp 2‖ ≤ ‖z‖
    rwa [h,Real.norm_eq_abs,abs_mul,abs_of_pos (by norm_num)] at this
  have a:=k (y-pA) (ss y) (by simp [pA,ss]; /-> ⊢ y.ofLp 2 + 0.367 = 1.1 * ((y.ofLp 2 + 0.367) / 1.1) -/ ring)
  --> a : 1.1 * |ss y| ≤ ‖y - pA‖
  have b:=k (y-pB) (ss y-1) (by simp [pB,ss]; /-> ⊢ y.ofLp 2 - 0.733 = 1.1 * ((y.ofLp 2 + 0.367) / 1.1 - 1) -/ ring)
  --> b : 1.1 * |ss y - 1| ≤ ‖y - pB‖
  calc _ ≤ ca y^2*(49/2+7/(1.1*|ss y-1|))+cb y^2*(49/8+14/(1.1*|ss y|))+200/121*dd (ss y)^2/(1+ww (ss y)^2)^2 := by gcongr
    _ ≤ _ := by
      refine le_trans (le_of_eq ?_) ((div_le_iff₀ (by positivity)).2 (poly _ h0 h2))
      --> ⊢ … = ((1 - ww (ss y) ^ 2) ^ 2 * (49 / 2 + 70 / 11 / |ss y - 1|) + 4 * ww (ss y) ^ 2 * (49 / 8 + 140 / 11 / |ss y|) + 200 / 121 * dd (ss y) ^ 2) / (1 + ww (ss y) ^ 2) ^ 2
      unfold ca cb; field_simp; ring
lemma aes (c:ℝ): ∀ᵐ y:Space, ss y≠c := by
  have h:∀ᵐ y:Fin 3→ℝ, y 2≠c*1.1-0.367 := Measure.ae_eval_ne (fun _:Fin 3=>(volume:Measure ℝ)) 2 _
  filter_upwards [(PiLp.volume_preserving_ofLp (Fin 3)).quasiMeasurePreserving.ae h] with y h e
  --> y : Space;  h : y.ofLp 2 ≠ c * 1.1 - 0.367;  e : ss y = c  ⊢ False
  apply h; rw [←e,ss]; /-> ⊢ y.ofLp 2 = (y.ofLp 2 + 0.367) / 1.1 * 1.1 - 0.367 -/ ring
lemma loc {u:Space→ℝ} (hu:Test u): form₁ (fun y=> -14/‖y-pA‖) (fun y=>ca y*u y) (fun y=>ca y*u y)+form₁ (fun y=> -7/‖y-pB‖) (fun y=>cb y*u y) (fun y=>cb y*u y)+49/2*(∫y,(ca y*u y)^2)+49/8*(∫y,(cb y*u y)^2)≤form₁ vv u u+CC*∫y,u y^2 := by
  have a:=hu.smooth_mul sa
  --> a : Test fun x => ca x * u x
  have b:=hu.smooth_mul sb
  --> b : Test fun x => cb x * u x
  have k (f g:Space→ℝ) (hf:Test f) (hg:Test g) (h:∀ᵐ y, gradSq f y/2+ -14/‖y-pA‖*f y^2+(gradSq g y/2+ -7/‖y-pB‖*g y^2)+49/2*f y^2+49/8*g y^2≤gradSq u y/2+vv y*u y^2+CC*u y^2): form₁ (fun y=> -14/‖y-pA‖) f f+form₁ (fun y=> -7/‖y-pB‖) g g+49/2*(∫y,f y^2)+49/8*(∫y,g y^2)≤form₁ vv u u+CC*∫y,u y^2 := by
    have:=integral_mono_ae (by fun_prop) (by fun_prop) h
    --> this : ∫ (x : Space), gradSq f x / 2 + -14 / ‖x - pA‖ * f x ^ 2 + (gradSq g x / 2 + -7 / ‖x - pB‖ * g x ^ 2) + 49 / 2 * f x ^ 2 + 49 / 8 * g x ^ 2 ≤ ∫ (x : Space), gradSq u x / 2 + vv x * u x ^ 2 + CC * u x ^ 2
    simpa (disch:=fun_prop) only [form₁_self,integral_add,integral_div,integral_const_mul] using this
  apply k _ _ a b
  --> ⊢ ∀ᵐ (y : Space), gradSq (fun x => ca x * u x) y / 2 + -14 / ‖y - pA‖ * (ca y * u y) ^ 2 + (gradSq (fun x => cb x * u x) y / 2 + -7 / ‖y - pB‖ * (cb y * u y) ^ 2) + 49 / 2 * (ca y * u y) ^ 2 + 49 / 8 * (cb y * u y) ^ 2 ≤ gradSq u y / 2 + vv y * u y ^ 2 + CC * u y ^ 2
  filter_upwards [aes 0,aes 1] with y h0 h1
  --> y : Space;  h0 : ss y ≠ 0;  h1 : ss y ≠ 1
  unfold vv
  --> ⊢ … ≤ gradSq u y / 2 + (-14 / ‖y - pA‖ + -7 / ‖y - pB‖) * u y ^ 2 + CC * u y ^ 2
  linear_combination mul_le_mul_of_nonneg_right (pt y h0 h1) (sq_nonneg (u y))+gr hu y/2-(14/‖y-pA‖+7/‖y-pB‖)*u y^2*ab y
lemma hy (Z:ℝ) (hZ:0<Z) (p:Space) (c:Space→ℝ) (hc:ContDiff ℝ (⊤:ℕ∞) c) (b:∀y,c y^2≤1): ∃f:Space→ℝ,Rapid f ∧ (∫y,f y^2)≤1 ∧ ∀u:Space→ℝ,Test u→ -Z^2/8*(∫y,(c y*u y)^2)-3*Z^2/8*(∫y,f y*u y)^2≤form₁ (fun y=> -Z/‖y-p‖) (fun y=>c y*u y) (fun y=>c y*u y) := by
  have e:hydrogenShells 1={(0,0,0)} := by decide
  have m:(0,0,0)∈hydrogenShells 1 := by simp [e]
  have t:=trial_hydrogenState hZ m
  --> t : Trial (hydrogenState Z (0, 0, 0))
  have n:=hydrogenState_orthonormal hZ m m
  --> n : ∫ (x : Space), hydrogenState Z (0, 0, 0) x * hydrogenState Z (0, 0, 0) x = if (0, 0, 0) = (0, 0, 0) then 1 else 0
  have h:=fun u (hu:Test u)=>hydrogen_shells hZ p 1 (hu.smooth_mul hc)
  --> h : ∀ (u : Space → ℝ), Test u → (bohrLevel Z 1 * ∫ (x : Space), (c x * u x) ^ 2) - ∑ q ∈ hydrogenShells 1, (bohrLevel Z 1 - bohrLevel Z (q.2.2 + q.1)) * (∫ (x : Space), hydrogenState Z q (x - p) * (c x * u x)) ^ 2 ≤ form₁ (fun x => -Z / ‖x - p‖) (fun x => c x * u x) fun x => c x * u x
  simp only [e,Finset.sum_singleton] at h
  --> h : ∀ (u : Space → ℝ), Test u → … - (bohrLevel Z 1 - bohrLevel Z (0 + 0)) * (∫ (x : Space), hydrogenState Z (0, 0, 0) (x - p) * (c x * u x)) ^ 2 ≤ …
  generalize hydrogenState Z (0,0,0)=g at *
  --> g : Space → ℝ;  t : Trial g;  n : ∫ (x : Space), g x * g x = if (0, 0, 0) = (0, 0, 0) then 1 else 0
  --> h : ∀ (u : Space → ℝ), Test u → … - … * (∫ (x : Space), g (x - p) * (c x * u x)) ^ 2 ≤ …
  have s:Slow c := .of_bounded hc.continuous.measurable 1 fun y=>(sq_le_one_iff_abs_le_one _).1 (b y)
  have r:Rapid fun y=>g (y-p) := by fun_prop
  refine ⟨fun y=>g (y-p)*c y,r.mul_slow s,?_,fun u hu=>le_trans (le_of_eq ?_) (h u hu)⟩
  --> ⊢ ∫ (y : Space), (fun y => g (y - p) * c y) y ^ 2 ≤ 1
  · calc _ ≤ ∫y,g (y-p)^2 := integral_mono (by fun_prop) (by fun_prop) fun y=>by dsimp only; /-> y : Space  ⊢ (g (y - p) * c y) ^ 2 ≤ g (y - p) ^ 2 -/ nlinarith [b y,sq_nonneg (g (y-p))]
      _ = 1 := by rw [integral_sub_right_eq_self (fun y=>g y^2)]; /-> ⊢ ∫ (x : Space), g x ^ 2 ∂volume = 1 -/ simpa [sq] using n
  --> u : Space → ℝ;  hu : Test u
  --> ⊢ … - 3 * Z ^ 2 / 8 * (∫ (y : Space), (fun y => g (y - p) * c y) y * u y) ^ 2 = (bohrLevel Z 1 * ∫ (x : Space), (c x * u x) ^ 2) - (bohrLevel Z 1 - bohrLevel Z (0 + 0)) * (∫ (x : Space), g (x - p) * (c x * u x)) ^ 2
  · simp only [mul_assoc,bohrLevel]; push_cast; /-> ⊢ … - 3 * Z ^ 2 / 8 * (∫ (y : Space), g (y - p) * (c y * u y)) ^ 2 = (-(Z / (1 + 1)) ^ 2 / 2 * ∫ (y : Space), (c y * u y) ^ 2) - (-(Z / (1 + 1)) ^ 2 / 2 - -(Z / (0 + 1)) ^ 2 / 2) * … -/ ring
def hh (ψ:Config 8→ℝ) (i:Fin 8) := (∫x,gradSqOf i ψ x)/2+∫x,vv (x i)*ψ x^2
lemma hlow {ψ:Config 8→ℝ} (t:Test ψ) (P:Pauli 4 ψ) (n:∫x,ψ x^2=1): -CC-735/32≤hh ψ 7 := by
  obtain ⟨f,f1,f2,f3⟩:=hy 14 (by norm_num) pA ca sa fun y=>by nlinarith [ab y]
  --> f : Space → ℝ;  f1 : Rapid f;  f2 : ∫ (y : Space), f y ^ 2 ≤ 1
  --> f3 : ∀ (u : Space → ℝ), Test u → (-14 ^ 2 / 8 * ∫ (y : Space), (ca y * u y) ^ 2) - 3 * 14 ^ 2 / 8 * (∫ (y : Space), f y * u y) ^ 2 ≤ form₁ (fun y => -14 / ‖y - pA‖) (fun y => ca y * u y) fun y => ca y * u y
  obtain ⟨g,g1,g2,g3⟩:=hy 7 (by norm_num) pB cb sb fun y=>by nlinarith [ab y]
  --> g : Space → ℝ;  g1 : Rapid g;  g2 : ∫ (y : Space), g y ^ 2 ≤ 1
  --> g3 : ∀ (u : Space → ℝ), Test u → (-7 ^ 2 / 8 * ∫ (y : Space), (cb y * u y) ^ 2) - 3 * 7 ^ 2 / 8 * (∫ (y : Space), g y * u y) ^ 2 ≤ form₁ (fun y => -7 / ‖y - pB‖) (fun y => cb y * u y) fun y => cb y * u y
  have h:=filling_squares (t:=Finset.univ) (w:=![147/2,147/8]) (f:=![f,g]) (e:= -CC) 1 (by norm_num) P t wv (by simp [Fin.forall_fin_two,f1,g1]) (by norm_num [Fin.forall_fin_two]) (fun u hu=>by
    --> u : Space → ℝ;  hu : Test u
    --> ⊢ -CC * ∫ (y : Space), u y ^ 2 ≤ form₁ vv u u + ∑ a, ![147 / 2, 147 / 8] a * (∫ (y : Space), ![f, g] a y * u y) ^ 2
    simp only [Fin.sum_univ_two,Matrix.cons_val_zero,Matrix.cons_val_one]
    --> ⊢ -CC * ∫ (y : Space), u y ^ 2 ≤ form₁ vv u u + (147 / 2 * (∫ (y : Space), f y * u y) ^ 2 + 147 / 8 * (∫ (y : Space), g y * u y) ^ 2)
    linarith [f3 u hu,g3 u hu,loc hu])
  --> h : (↑(spinCount 8 4 1) * -CC - ∑ a, ![147 / 2, 147 / 8] a * ∫ (y : Space), ![f, g] a y ^ 2) * ∫ (x : Config 8), ψ x ^ 2 ≤ ∑ i with spin 4 i = 1, ((∫ (x : Config 8), gradSqOf i ψ x) / 2 + ∫ (x : Config 8), vv (x i) * ψ x ^ 2)
  have e:∑ i:Fin 8 with spin 4 i=1,hh ψ i=∑ i:Fin 8 with spin 4 i=1,hh ψ 7 := Finset.sum_congr rfl fun i hi=>by
    --> i : Fin 8;  hi : i ∈ {i | spin 4 i = 1}  ⊢ hh ψ i = hh ψ 7
    have x:=Exchanges.of_pauli P (i:=7) (j:=i) (by revert i; /-> ⊢ ∀ i ∈ {i | spin 4 i = 1}, ↑7 < 4 ↔ ↑i < 4 -/ decide)
    --> x : Exchanges (Equiv.swap 7 i) ψ
    have a:=x.gradSqOf_eq 7
    --> a : ∫ (x : Config 8), gradSqOf ((Equiv.swap 7 i) 7) ψ x = ∫ (x : Config 8), gradSqOf 7 ψ x
    have b:=x.mean_eq fun x=>vv (x 7)
    --> b : ∫ (x : Fin 8 → Space), vv ((x ∘ ⇑(Equiv.swap 7 i)) 7) * ψ x ^ 2 = ∫ (x : Config 8), vv (x 7) * ψ x ^ 2
    simp only [Function.comp,Equiv.swap_apply_left] at a b
    --> a : ∫ (x : Config 8), gradSqOf i ψ x = ∫ (x : Config 8), gradSqOf 7 ψ x
    --> b : ∫ (x : Fin 8 → Space), vv (x i) * ψ x ^ 2 = ∫ (x : Config 8), vv (x 7) * ψ x ^ 2
    rw [hh,a,b,hh]
  have h:=h.trans_eq e
  --> h : … ≤ ∑ i with spin 4 i = 1, hh ψ 7
  rw [Finset.sum_const,card_spin (by norm_num)] at h
  --> h : … ≤ spinCount 8 4 1 • hh ψ 7
  norm_num [n,spinCount] at h
  --> h : -(4 * CC) ≤ 4 * hh ψ 7 + ((147 / 2 * ∫ (y : Space), f y ^ 2) + 147 / 8 * ∫ (y : Space), g y ^ 2)
  linarith
abbrev M7:=molecule 7 4 nuclei
abbrev M8:=molecule 8 4 nuclei
def rep (x:Config 8):ℝ := ∑j:Fin 7,1/‖x 7-x j.castSucc‖
@[fun_prop] lemma wr:Weight rep := by unfold rep; /-> ⊢ Weight fun x => ∑ j, 1 / ‖x 7 - x j.castSucc‖ -/ fun_prop
def ini (x:Config 8):Config 7 := fun j=>x j.castSucc
lemma pot (x): M8.potential x=M7.potential (ini x)+vv (x 7)+rep x := by
  simp only [molecule,coulomb,←Finset.filter_gt_eq_Iio,Finset.sum_filter,Fin.sum_univ_eight,Fin.sum_univ_seven,rep,ini]
  simp [nuclei,vv,pA,pB]
  ring
def sl:=Slice.several (Fin.castSucc (n:=7)) (Fin.castSucc_injective 7)
lemma dec {ψ:Config 8→ℝ} (t:Test ψ): sl.Lifts ψ M7.energy (M8.energy ψ-hh ψ 7-∫x,rep x*ψ x^2) := by
  have w7:Weight M7.potential:=Weight.molecule _ _
  have w8:Weight M8.potential:=Weight.molecule _ _
  have a:=fun i=>(lifts_gradSqOf t (Fin.castSucc_injective 7) i (w:=fun _=>1) (by fun_prop)).div_const 2
  --> a : ∀ (i : Fin 7), (Slice.several Fin.castSucc ⋯).Lifts ψ (fun u => (∫ (y : Config 7), 1 * gradSqOf i u y) / 2) ((∫ (x : Config 8), 1 * gradSqOf i.castSucc ψ x) / 2)
  have h:=(((((((a 0).add (a 1)).add (a 2)).add (a 3)).add (a 4)).add (a 5)).add (a 6)).add (sl.lifts_mean t.rapid w7)
  have e (x): M7.potential (sl.get x)=M8.potential x-vv (x 7)-rep x := by
    change M7.potential (ini x)=_
    --> ⊢ M7.potential (ini x) = M8.potential x - vv (x 7) - rep x
    rw [pot]; /-> ⊢ M7.potential (ini x) = M7.potential (ini x) + vv (x 7) + rep x - vv (x 7) - rep x -/ ring
  have m7 (i):M7.mass i=1:=rfl
  have m8 (i):M8.mass i=1:=rfl
  have w:Weight fun x:Config 8=>vv (x 7) := by unfold vv; /-> ⊢ Weight fun x => -14 / ‖x 7 - pA‖ + -7 / ‖x 7 - pB‖ -/ fun_prop
  simp only [Slice.Lifts,one_mul] at h
  simp only [Slice.Lifts,fun x=>energy_eq w7 (sl.test t x).trial,m7,mul_one,Fin.sum_univ_seven]
  refine ⟨h.1,h.2.trans ?_⟩
  simp (disch:=fun_prop) only [e,sub_mul,integral_sub]
  simp [energy_eq w8 t.trial,m8,Fin.sum_univ_eight,hh]
  ring
lemma slp (x y): ini (sl.put x y)=y := by
  change sl.get (sl.put x y)=y
  simp [Slice.put,sl.get_embed]
lemma sl7 (x y): sl.put x y 7=x 7 := by
  simp [sl,Slice.put,Slice.several,Slice.one,Fin.sum_univ_seven]
lemma upper: quantity≤CC+735/32 := by
  have:M7.groundEnergy-CC-735/32≤M8.groundEnergy := by
    refine (regular_molecule _ _ _).le_groundEnergy_iff_states.2 fun ψ ⟨a,b,P,n⟩=>?_
    --> ψ : (Fin 8 → Space) → ℝ;  x✝ : (molecule 8 4 nuclei).IsState ψ;  a : ContDiff ℝ (↑⊤) ψ
    --> b : HasCompactSupport ψ;  P : (molecule 8 4 nuclei).Allowed ψ;  n : ∫ (x : Fin 8 → Space), ψ x ^ 2 = 1
    --> ⊢ M7.groundEnergy - CC - 735 / 32 ≤ (molecule 8 4 nuclei).energy ψ
    have t:Test ψ:=⟨a,b⟩
    have h:=((sl.lifts_sq t.rapid).const_mul M7.groundEnergy).le (dec t) fun x=>
      (regular_molecule 7 4 nuclei).le_groundEnergy_iff.1 le_rfl _ (sl.test t x) (Slice.several_pauli _ P x fun _ _ h=>h)
    --> h : M7.groundEnergy * ∫ (x : Config (7 + 1)), ψ x ^ 2 ≤ M8.energy ψ - hh ψ 7 - ∫ (x : Config 8), rep x * ψ x ^ 2
    have r:0≤∫x,rep x*ψ x^2:=integral_nonneg fun x=>by unfold rep; /-> x : Config 8  ⊢ 0 x ≤ (∑ j, 1 / ‖x 7 - x j.castSucc‖) * ψ x ^ 2 -/ positivity
    rw [n] at h
    --> h : M7.groundEnergy * 1 ≤ M8.energy ψ - hh ψ 7 - ∫ (x : Config 8), rep x * ψ x ^ 2
    linarith [hlow t P n]
  unfold quantity; /-> ⊢ (molecule 7 4 nuclei).groundEnergy - (molecule 8 4 nuclei).groundEnergy ≤ CC + 735 / 32 -/ linarith
lemma bump (R e:ℝ) (he:0<e): ∃f:Space→ℝ,Test f ∧ (∃y,f y≠0) ∧ (∀y,f y≠0→R≤‖y‖) ∧ (∫y,gradSq f y)≤e*∫y,f y^2 := by
  obtain ⟨f,t,n⟩:∃f:Space→ℝ,Test f ∧ f 0≠0 := by
    let b:ContDiffBump (0:Space):=⟨1,2,by norm_num,by norm_num⟩
    exact ⟨b,⟨b.contDiff,b.hasCompactSupport⟩,by rw [b.one_of_mem_closedBall (by simp [b])]; /-> ⊢ 1 ≠ 0 -/ simp⟩
  have p:0<∫y,f y^2:=(t.pow 2).continuous.integral_pos_of_hasCompactSupport_nonneg_nonzero (t.pow 2).compact (fun _=>sq_nonneg _) (pow_ne_zero 2 n)
  obtain ⟨c,c0,hc⟩:=exists_pos_mul_lt (mul_pos he p) (∫y,gradSq f y)
  --> c : ℝ;  c0 : 0 < c;  hc : (∫ (y : Space), gradSq f y) * c < e * ∫ (y : Space), f y ^ 2
  obtain ⟨s,s0,rfl⟩:∃s:ℝ,0<s ∧ s^2=c:=⟨√c,by positivity,Real.sq_sqrt c0.le⟩
  obtain ⟨B,hB⟩:=t.compact.isBounded.exists_norm_le
  --> B : ℝ;  hB : ∀ x ∈ tsupport f, ‖x‖ ≤ B
  obtain ⟨a,ha⟩:=NormedSpace.exists_lt_norm ℝ Space (B+s*R)
  --> a : Space;  ha : B + s * R < ‖a‖
  have k:=similarity₁ (.refl ℝ Space) a s0
  --> k : ∀ (f : Space → ℝ), ∫ (y : Space), f (s • (LinearIsometryEquiv.refl ℝ Space) y + a) = (∫ (y : Space), f y) / s ^ 3 ∧ (Test f → Test fun y => f (s • (LinearIsometryEquiv.refl ℝ Space) y + a)) ∧ ∀ (y : Space), gradSq (fun y => f (s • (LinearIsometryEquiv.refl ℝ Space) y + a)) y = s ^ 2 * gradSq f (s • (LinearIsometryEquiv.refl ℝ Space) y + a)
  simp only [LinearIsometryEquiv.coe_refl,id] at k
  --> k : ∀ (f : Space → ℝ), ∫ (y : Space), f (s • y + a) = (∫ (y : Space), f y) / s ^ 3 ∧ (Test f → Test fun y => f (s • y + a)) ∧ ∀ (y : Space), gradSq (fun y => f (s • y + a)) y = s ^ 2 * gradSq f (s • y + a)
  refine ⟨_,(k f).2.1 t,⟨s⁻¹ • -a,by simpa [smul_smul,s0.ne'] using n⟩,fun y h=>?_,?_⟩
  --> y : Space;  h : f (s • y + a) ≠ 0  ⊢ R ≤ ‖y‖
  · have b:=hB _ (subset_tsupport f h)
    --> b : ‖s • y + a‖ ≤ B
    have c:=norm_sub_le (s • y+a) (s • y)
    --> c : ‖s • y + a - s • y‖ ≤ ‖s • y + a‖ + ‖s • y‖
    rw [add_sub_cancel_left,norm_smul,Real.norm_of_nonneg s0.le] at c
    --> c : ‖a‖ ≤ ‖s • y + a‖ + s * ‖y‖
    exact le_of_mul_le_mul_left (by linarith) s0
  --> ⊢ ∫ (y : Space), gradSq (fun y => f (s • y + a)) y ≤ e * ∫ (y : Space), f (s • y + a) ^ 2
  · simp only [(k f).2.2,integral_const_mul]
    --> ⊢ s ^ 2 * ∫ (a_1 : Space), gradSq f (s • a_1 + a) ≤ e * ∫ (y : Space), f (s • y + a) ^ 2
    rw [(k (gradSq f)).1,(k fun y=>f y^2).1,←mul_div_assoc,←mul_div_assoc]
    --> ⊢ (s ^ 2 * ∫ (y : Space), gradSq f y) / s ^ 3 ≤ (e * ∫ (y : Space), f y ^ 2) / s ^ 3
    exact div_le_div_of_nonneg_right (by linarith) (by positivity)
def sw (F:Config 8→ℝ) (k:Fin 8) (x:Config 8):=F (x∘Equiv.swap k 7)
def GG (F:Config 8→ℝ) (x:Config 8):=∑k∈({4,5,6,7}:Finset (Fin 8)),(if k=7 then 1 else -1)*sw F k x
lemma pg (F:Config 8→ℝ) (h:∀a b:Fin 7,a≠b→(a.val<4↔b.val<4)→∀x,F (x∘Equiv.swap a.castSucc b.castSucc)= -F x):Pauli 4 (GG F) := by
  intro i j n s x
  have A (i j k l:Fin 8) (e:∀z,Equiv.swap i j (Equiv.swap k 7 z)=Equiv.swap l 7 z):sw F k (x∘Equiv.swap i j)=sw F l x := congrArg F (funext fun z=>congrArg x (e z))
  have B (i j k l:Fin 8) (a b:Fin 7) (e:a≠b ∧ (a.val<4↔b.val<4) ∧ ∀z,Equiv.swap i j (Equiv.swap k 7 z)=Equiv.swap l 7 (Equiv.swap a.castSucc b.castSucc z)):sw F k (x∘Equiv.swap i j)= -sw F l x := (congrArg F (funext fun z=>congrArg x (e.2.2 z))).trans (h a b e.1 e.2.1 (x∘Equiv.swap l 7))
  have e (x):GG F x=sw F 7 x-sw F 4 x-sw F 5 x-sw F 6 x := by simp [GG]; ring
  have c:∀i:Fin 8,i=0∨i=1∨i=2∨i=3∨i=4∨i=5∨i=6∨i=7:=by decide
  rw [e,e]
  rcases c i with rfl|rfl|rfl|rfl|rfl|rfl|rfl|rfl <;> rcases c j with rfl|rfl|rfl|rfl|rfl|rfl|rfl|rfl
  · exact absurd (And.intro n s) (by decide)
  · linarith [B 0 1 4 4 0 1 (by decide),B 0 1 5 5 0 1 (by decide),B 0 1 6 6 0 1 (by decide),B 0 1 7 7 0 1 (by decide)]
  · linarith [B 0 2 4 4 0 2 (by decide),B 0 2 5 5 0 2 (by decide),B 0 2 6 6 0 2 (by decide),B 0 2 7 7 0 2 (by decide)]
  · linarith [B 0 3 4 4 0 3 (by decide),B 0 3 5 5 0 3 (by decide),B 0 3 6 6 0 3 (by decide),B 0 3 7 7 0 3 (by decide)]
  · exact absurd (And.intro n s) (by decide)
  · exact absurd (And.intro n s) (by decide)
  · exact absurd (And.intro n s) (by decide)
  · exact absurd (And.intro n s) (by decide)
  · linarith [B 1 0 4 4 0 1 (by decide),B 1 0 5 5 0 1 (by decide),B 1 0 6 6 0 1 (by decide),B 1 0 7 7 0 1 (by decide)]
  … (29 more lines like those above)
  · linarith [B 4 6 4 6 4 6 (by decide),B 4 6 5 5 4 6 (by decide),B 4 6 6 4 4 6 (by decide),B 4 6 7 7 4 6 (by decide)]
  · linarith [A 4 7 4 7 (by decide),B 4 7 5 5 4 5 (by decide),B 4 7 6 6 4 6 (by decide),A 4 7 7 4 (by decide)]
  · exact absurd (And.intro n s) (by decide)
  · exact absurd (And.intro n s) (by decide)
  · exact absurd (And.intro n s) (by decide)
  · exact absurd (And.intro n s) (by decide)
  · linarith [B 5 4 4 5 4 5 (by decide),B 5 4 5 4 4 5 (by decide),B 5 4 6 6 4 5 (by decide),B 5 4 7 7 4 5 (by decide)]
  · exact absurd (And.intro n s) (by decide)
  · linarith [B 5 6 4 4 5 6 (by decide),B 5 6 5 6 5 6 (by decide),B 5 6 6 5 5 6 (by decide),B 5 6 7 7 5 6 (by decide)]
  · linarith [B 5 7 4 4 4 5 (by decide),A 5 7 5 7 (by decide),B 5 7 6 6 5 6 (by decide),A 5 7 7 5 (by decide)]
  · exact absurd (And.intro n s) (by decide)
  · exact absurd (And.intro n s) (by decide)
  · exact absurd (And.intro n s) (by decide)
  · exact absurd (And.intro n s) (by decide)
  · linarith [B 6 4 4 6 4 6 (by decide),B 6 4 5 5 4 6 (by decide),B 6 4 6 4 4 6 (by decide),B 6 4 7 7 4 6 (by decide)]
  · linarith [B 6 5 4 4 5 6 (by decide),B 6 5 5 6 5 6 (by decide),B 6 5 6 5 5 6 (by decide),B 6 5 7 7 5 6 (by decide)]
  · exact absurd (And.intro n s) (by decide)
  · linarith [B 6 7 4 4 4 6 (by decide),B 6 7 5 5 5 6 (by decide),A 6 7 6 7 (by decide),A 6 7 7 6 (by decide)]
  · exact absurd (And.intro n s) (by decide)
  · exact absurd (And.intro n s) (by decide)
  · exact absurd (And.intro n s) (by decide)
  · exact absurd (And.intro n s) (by decide)
  · linarith [A 7 4 4 7 (by decide),B 7 4 5 5 4 5 (by decide),B 7 4 6 6 4 6 (by decide),A 7 4 7 4 (by decide)]
  · linarith [B 7 5 4 4 4 5 (by decide),A 7 5 5 7 (by decide),B 7 5 6 6 5 6 (by decide),A 7 5 7 5 (by decide)]
  · linarith [B 7 6 4 4 4 6 (by decide),B 7 6 5 5 5 6 (by decide),A 7 6 6 7 (by decide),A 7 6 7 6 (by decide)]
  · exact absurd (And.intro n s) (by decide)

lemma glue (F:Config 8→ℝ) (t:Test F) (P:Pauli 4 (GG F)) (n:∃x,F x≠0) (B E:ℝ) (s:∀x,F x≠0→B+1≤‖x 7‖ ∧ ∀i,i≠7→‖x i‖≤B) (h:M8.energy F≤E*∫x,F x^2):M8.groundEnergy≤E := by
  obtain ⟨z,n⟩:=n
  --> z : Config 8;  n : F z ≠ 0
  have p:0<∫y,F y^2:=(t.pow 2).continuous.integral_pos_of_hasCompactSupport_nonneg_nonzero (t.pow 2).compact (fun _=>sq_nonneg _) (pow_ne_zero 2 n)
  have T (k):Trial (sw F k) := by have h:=t.trial; unfold sw; generalize Equiv.swap k 7=σ; /-> h : Trial F;  σ : Equiv.Perm (Fin 8)  ⊢ Trial fun x => F (x ∘ ⇑σ) -/ first | (fun_prop) | exact Test.trial ⟨t.smooth.comp (contDiff_pi.2 fun i=>contDiff_apply ℝ Space (σ i)),t.compact.comp_homeomorph (Homeomorph.piCongrLeft (Y:=fun _=>Space) σ).symm⟩
  have D (k l) (e:k≠l) (x):x∉tsupport (sw F k) ∨ x∉tsupport (sw F l) := by
    have a:tsupport (sw F k)⊆{x|B+1≤‖x k‖}:=closure_minimal (fun x h=>by simpa using (s _ h).1) (isClosed_le (by fun_prop) (by fun_prop))
    have b:tsupport (sw F l)⊆{x|‖x k‖≤B}:=closure_minimal (fun x h=>by simpa using (s _ h).2 (Equiv.swap l 7 k) (by simpa [Equiv.swap_apply_eq_iff] using e)) (isClosed_le (by fun_prop) (by fun_prop))
    by_contra! c
    --> c : x ∈ tsupport (sw F k) ∧ x ∈ tsupport (sw F l)  ⊢ False
    have:B+1≤B:=le_trans (a c.1) (b c.2)
    linarith
  have O (k l):∫x,sw F k x*sw F l x=if k=l then ∫x,F x^2 else 0 := by
    split_ifs with e
    --> e : k = l  ⊢ ∫ (x : Config 8), sw F k x * sw F l x = ∫ (x : Config 8), F x ^ 2
    · simp only [e,←sq]; /-> ⊢ ∫ (x : Config 8), sw F l x ^ 2 = ∫ (x : Config 8), F x ^ 2 -/ exact integral_relabel _ fun x=>F x^2
    --> e : ¬k = l  ⊢ ∫ (x : Config 8), sw F k x * sw F l x = 0
    · refine integral_eq_zero_of_ae (.of_forall fun x=>?_)
      --> x : Config 8  ⊢ (fun x => sw F k x * sw F l x) x = 0 x
      rcases D k l e x with d|d <;> simp [image_eq_zero_of_notMem_tsupport d]
  have H (k l):form M8 (sw F k) (sw F l)=if k=l then M8.energy F else 0 := by
    split_ifs with e
    --> e : k = l  ⊢ form M8 (sw F k) (sw F l) = M8.energy F
    · rw [e,←form_self]
      --> ⊢ form M8 (sw F l) (sw F l) = form M8 F F
      unfold form
      --> ⊢ ∫ (x : Config 8), ∑ i, ∑ k, pd (unitOf i k) (sw F l) x * pd (unitOf i k) (sw F l) x / (2 * M8.mass i) + M8.potential x * (sw F l x * sw F l x) = ∫ (x : Config 8), ∑ i, ∑ k, pd (unitOf i k) F x * pd (unitOf i k) F x / (2 * M8.mass i) + M8.potential x * (F x * F x)
      refine Eq.trans ?_ (integral_relabel (Equiv.swap l 7) _)
      --> ⊢ … = ∫ (x : Config 8), ∑ i, ∑ k, pd (unitOf i k) F (x ∘ ⇑(Equiv.swap l 7)) * pd (unitOf i k) F (x ∘ ⇑(Equiv.swap l 7)) / (2 * M8.mass i) + M8.potential (x ∘ ⇑(Equiv.swap l 7)) * (F (x ∘ ⇑(Equiv.swap l 7)) * F (x ∘ ⇑(Equiv.swap l 7)))
      congr 1; funext x
      --> x : Config 8
      --> ⊢ ∑ i, ∑ k, pd (unitOf i k) (sw F l) x * pd (unitOf i k) (sw F l) x / (2 * M8.mass i) + M8.potential x * (sw F l x * sw F l x) = ∑ i, ∑ k, pd (unitOf i k) F (x ∘ ⇑(Equiv.swap l 7)) * pd (unitOf i k) F (x ∘ ⇑(Equiv.swap l 7)) / (2 * M8.mass i) + M8.potential (x ∘ ⇑(Equiv.swap l 7)) * (F (x ∘ ⇑(Equiv.swap l 7)) * F (x ∘ ⇑(Equiv.swap l 7)))
      rw [molecule_potential_comp,←Equiv.sum_comp (Equiv.swap l 7)]
      --> ⊢ ∑ i, ∑ k, pd (unitOf ((Equiv.swap l 7) i) k) (sw F l) x * pd (unitOf ((Equiv.swap l 7) i) k) (sw F l) x / (2 * M8.mass ((Equiv.swap l 7) i)) + … = … + (molecule 8 4 nuclei).potential x * …
      unfold sw
      simp only [pd_relabel]
      --> ⊢ ∑ x_1, ∑ x_2, pd (unitOf x_1 x_2) F (x ∘ ⇑(Equiv.swap l 7)) * pd (unitOf x_1 x_2) F (x ∘ ⇑(Equiv.swap l 7)) / (2 * M8.mass ((Equiv.swap l 7) x_1)) + M8.potential x * … = ∑ i, ∑ k, pd (unitOf i k) F (x ∘ ⇑(Equiv.swap l 7)) * pd (unitOf i k) F (x ∘ ⇑(Equiv.swap l 7)) / (2 * M8.mass i) + (molecule 8 4 nuclei).potential x * (F (x ∘ ⇑(Equiv.swap l 7)) * F (x ∘ ⇑(Equiv.swap l 7)))
      rfl
    --> e : ¬k = l  ⊢ form M8 (sw F k) (sw F l) = 0
    · refine integral_eq_zero_of_ae (.of_forall fun x=>?_)
      --> x : Config 8
      --> ⊢ (fun x => ∑ i, ∑ k_1, pd (unitOf i k_1) (sw F k) x * pd (unitOf i k_1) (sw F l) x / (2 * M8.mass i) + M8.potential x * (sw F k x * sw F l x)) x = 0 x
      rcases D k l e x with d|d <;> simp [image_eq_zero_of_notMem_tsupport d,pd,fderiv_of_notMem_tsupport ℝ d]
  have N:∫x,GG F x^2=4*∫x,F x^2 := by
    simp only [sq (GG F _)]
    --> ⊢ ∫ (x : Config 8), GG F x * GG F x = 4 * ∫ (x : Config 8), F x ^ 2
    unfold GG
    --> ⊢ ∫ (x : Config 8), (∑ k ∈ {4, 5, 6, 7}, (if k = 7 then 1 else -1) * sw F k x) * ∑ k ∈ {4, 5, 6, 7}, (if k = 7 then 1 else -1) * sw F k x = 4 * ∫ (x : Config 8), F x ^ 2
    rw [integral_sum_mul_sum _ _ _ _ fun i _ j _=>((T i).rapid.mul_slow (T j).slow).integrable]
    --> ⊢ (∑ i ∈ {4, 5, 6, 7}, ∑ j ∈ {4, 5, 6, 7}, ((if i = 7 then 1 else -1) * ∫ (x : Config 8), sw F i x * sw F j x) * if j = 7 then 1 else -1) = 4 * ∫ (x : Config 8), F x ^ 2
    simp [O]; /-> ⊢ (∫ (x : Config 8), F x ^ 2) + ((∫ (x : Config 8), F x ^ 2) + ((∫ (x : Config 8), F x ^ 2) + ∫ (x : Config 8), F x ^ 2)) = 4 * ∫ (x : Config 8), F x ^ 2 -/ ring
  have K:M8.energy (GG F)=4*M8.energy F := by
    unfold GG
    --> ⊢ (M8.energy fun x => ∑ k ∈ {4, 5, 6, 7}, (if k = 7 then 1 else -1) * sw F k x) = 4 * M8.energy F
    rw [←form_self,form_sum_sum (Weight.molecule _ _) _ _ _ _ (fun i _=>T i) (fun i _=>T i)]
    --> ⊢ (∑ i ∈ {4, 5, 6, 7}, ∑ j ∈ {4, 5, 6, 7}, (if i = 7 then 1 else -1) * form (molecule 8 4 nuclei) (sw F i) (sw F j) * if j = 7 then 1 else -1) = 4 * M8.energy F
    simp [H]; /-> ⊢ M8.energy F + (M8.energy F + (M8.energy F + M8.energy F)) = 4 * M8.energy F -/ ring
  exact (regular_molecule 8 4 nuclei).groundEnergy_le ((smoothable_pauli 4).admits (by unfold GG; fun_prop) P) (by linarith) (by rw [N]; /-> ⊢ (molecule 8 4 nuclei).energy (GG F) ≤ E * (4 * ∫ (x : Config 8), F x ^ 2) -/ linarith)
lemma lower:M8.groundEnergy≤M7.groundEnergy := by
  refine (regular_molecule 7 4 nuclei).le_groundEnergy_iff_states.2 fun ψ ⟨a,b,P,n⟩=>le_of_forall_pos_le_add fun e he=>?_
  --> ψ : (Fin 7 → Space) → ℝ;  x✝ : (molecule 7 4 nuclei).IsState ψ;  a : ContDiff ℝ (↑⊤) ψ
  --> b : HasCompactSupport ψ;  P : (molecule 7 4 nuclei).Allowed ψ;  n : ∫ (x : Fin 7 → Space), ψ x ^ 2 = 1
  --> e : ℝ;  he : 0 < e  ⊢ M8.groundEnergy ≤ (molecule 7 4 nuclei).energy ψ + e
  obtain ⟨B,hB⟩:=b.isBounded.exists_norm_le
  --> B : ℝ;  hB : ∀ x ∈ tsupport ψ, ‖x‖ ≤ B
  obtain ⟨f,tf,⟨y,hy⟩,far,kin⟩:=bump (B+1+14/e) e he
  --> f : Space → ℝ;  tf : Test f;  y : Space;  hy : f y ≠ 0
  --> far : ∀ (y : Space), f y ≠ 0 → B + 1 + 14 / e ≤ ‖y‖
  --> kin : ∫ (y : Space), gradSq f y ≤ e * ∫ (y : Space), f y ^ 2
  obtain ⟨C,hC⟩:=tf.compact.isBounded.exists_norm_le
  --> C : ℝ;  hC : ∀ x ∈ tsupport f, ‖x‖ ≤ C
  have ep:0<14/e:=by positivity
  let F:Config 8→ℝ:=fun x=>f (x 7)*ψ (ini x)
  have s1 (x) (h:F x≠0):=far (x 7) (left_ne_zero_of_mul h)
  --> s1 : ∀ (x : Config 8), F x ≠ 0 → B + 1 + 14 / e ≤ ‖x 7‖
  have s2 (x) (h:F x≠0) (j:Fin 7):‖x j.castSucc‖≤B:=(norm_le_pi_norm (ini x) j).trans (hB _ (subset_tsupport ψ (right_ne_zero_of_mul h)))
  have t:Test F := by
    refine ⟨by have:=tf.smooth; unfold F ini; fun_prop,HasCompactSupport.intro (isCompact_closedBall 0 (max B C)) fun x h=>?_⟩
    --> x : Config 8;  h : x ∉ Metric.closedBall 0 (max B C)  ⊢ F x = 0
    contrapose! h
    --> h : F x ≠ 0  ⊢ x ∈ Metric.closedBall 0 (max B C)
    rw [mem_closedBall_zero_iff,pi_norm_le_iff_of_nonempty]
    --> ⊢ ∀ (b : Fin 8), ‖x b‖ ≤ max B C
    exact Fin.lastCases (le_max_of_le_right (hC _ (subset_tsupport f (left_ne_zero_of_mul h)))) fun j=>le_max_of_le_left (s2 x h j)
  have ne:∀j:Fin 7,j.castSucc≠(7:Fin 8):=by decide
  refine glue F t (pg F fun i j h k x=>?_) ?_ B _ (fun x h=>⟨by linarith [s1 x h],fun i hi=>s2 x h (i.castPred hi)⟩) ?_
  --> i j : Fin 7;  h : i ≠ j;  k : ↑i < 4 ↔ ↑j < 4;  x : Fin (7 + 1) → Space
  --> ⊢ F (x ∘ ⇑(Equiv.swap i.castSucc j.castSucc)) = -F x
  · have q:ini (x∘Equiv.swap i.castSucc j.castSucc)=ini x∘Equiv.swap i j:=funext fun z=>congrArg x ((Fin.castSucc_injective 7).swap_apply i j z)
    simp only [F,q,P i j h k,Function.comp_apply,Equiv.swap_apply_of_ne_of_ne (ne i).symm (ne j).symm,mul_neg]
  --> ⊢ ∃ x, F x ≠ 0
  · obtain ⟨z,hz⟩:∃z,ψ z≠0 := by by_contra! h; /-> h : ∀ (z : Fin 7 → Space), ψ z = 0  ⊢ False -/ simp [h] at n
    exact ⟨sl.put (fun _=>y) z,by simp only [F,slp,sl7]; /-> ⊢ f y * ψ z ≠ 0 -/ exact mul_ne_zero hy hz⟩
  --> ⊢ M8.energy F ≤ ((molecule 7 4 nuclei).energy ψ + e) * ∫ (x : Config 8), F x ^ 2
  have h1:=(dec t).le ((sl.lifts_sq t.rapid).const_mul (M7.energy ψ)) fun x=>by
    --> x : Config (7 + 1)
    --> ⊢ (M7.energy fun y => F (sl.put x y)) ≤ M7.energy ψ * ∫ (y : Config 7), (fun y => F (sl.put x y)) y ^ 2
    simp only [F,slp,sl7,mul_pow,integral_const_mul,n,Particles.energy,kinetic_eq,gradSqOf,pd_const_mul,←Finset.mul_sum,mul_div_assoc]
    --> ⊢ ∫ (x_1 : Fin 7 → Space), f (x 7) ^ 2 * ∑ i, (∑ i_1, pd (unitOf i i_1) ψ x_1 ^ 2) / (2 * M7.mass i) + M7.potential x_1 * (f (x 7) ^ 2 * ψ x_1 ^ 2) ≤ (∫ (x : Fin 7 → Space), ∑ i, (∑ k, pd (unitOf i k) ψ x ^ 2) / (2 * M7.mass i) + M7.potential x * ψ x ^ 2) * (f (x 7) ^ 2 * 1)
    rw [←integral_mul_const]
    --> ⊢ … ≤ ∫ (a : Fin 7 → Space), (∑ i, (∑ k, pd (unitOf i k) ψ a ^ 2) / (2 * M7.mass i) + M7.potential a * ψ a ^ 2) * (f (x 7) ^ 2 * 1)
    apply le_of_eq; congr 1; funext z; /-> z : Fin 7 → Space  ⊢ f (x 7) ^ 2 * ∑ i, (∑ i_1, pd (unitOf i i_1) ψ z ^ 2) / (2 * M7.mass i) + M7.potential z * (f (x 7) ^ 2 * ψ z ^ 2) = (∑ i, (∑ k, pd (unitOf i k) ψ z ^ 2) / (2 * M7.mass i) + M7.potential z * ψ z ^ 2) * (f (x 7) ^ 2 * 1) -/ ring
  --> h1 : M8.energy F - hh F 7 - ∫ (x : Config 8), rep x * F x ^ 2 ≤ M7.energy ψ * ∫ (x : Config (7 + 1)), F x ^ 2
  have h2:=(lifts_gradSq t 7 (w:=fun _=>1) (by fun_prop)).le (((Slice.one 7).lifts_sq t.rapid).const_mul e) fun x=>by
    --> x : Config 8
    --> ⊢ ∫ (y : Space), 1 * gradSq (fun y => F ((Slice.one 7).put x y)) y ≤ e * ∫ (y : Space), (fun y => F ((Slice.one 7).put x y)) y ^ 2
    have q (y):F ((Slice.one 7).put x y)=ψ (ini x)*f y := by unfold F ini; /-> ⊢ (f ((Slice.one 7).put x y 7) * ψ fun j => (Slice.one 7).put x y j.castSucc) = (ψ fun j => x j.castSucc) * f y -/ simp [ne,mul_comm]
    simp only [q,one_mul,gradSq,pd_const_mul,mul_pow,←Finset.mul_sum,integral_const_mul] at kin ⊢
    --> kin : ∫ (y : Space), ∑ k, pd (unit k) f y ^ 2 ≤ e * ∫ (y : Space), f y ^ 2
    --> ⊢ ψ (ini x) ^ 2 * ∫ (a : Space), ∑ i, pd (unit i) f a ^ 2 ≤ e * (ψ (ini x) ^ 2 * ∫ (a : Space), f a ^ 2)
    nlinarith [sq_nonneg (ψ (ini x))]
  --> h2 : ∫ (x : Config 8), 1 * gradSqOf 7 F x ≤ e * ∫ (x : Config 8), F x ^ 2
  have h3:∫x,vv (x 7)*F x^2≤0:=integral_nonpos fun x=>mul_nonpos_of_nonpos_of_nonneg (by simp only [vv,neg_div,←neg_add,neg_nonpos]; positivity) (sq_nonneg _)
  clear_value F
  have h4:∫x,rep x*F x^2≤∫x,e/2*F x^2:=integral_mono (by fun_prop) (by fun_prop) fun x=>by
    --> x : Config 8  ⊢ rep x * F x ^ 2 ≤ e / 2 * F x ^ 2
    by_cases h:F x=0
    --> h : F x = 0
    · simp [h]
    --> h : ¬F x = 0
    refine mul_le_mul_of_nonneg_right ?_ (sq_nonneg _)
    --> ⊢ rep x ≤ e / 2
    calc rep x≤∑j:Fin 7,1/(14/e):=Finset.sum_le_sum fun j _=>one_div_le_one_div_of_le ep (by linarith [s1 x h,s2 x h j,norm_sub_norm_le (x 7) (x j.castSucc)])
      _ = _ := by simp; /-> ⊢ 7 * (e / 14) = e / 2 -/ ring
  simp only [hh,one_mul,integral_const_mul] at h1 h2 h4
  --> h1 : M8.energy F - ((∫ (x : Config 8), gradSqOf 7 F x) / 2 + ∫ (x : Config 8), vv (x 7) * F x ^ 2) - ∫ (x : Config 8), rep x * F x ^ 2 ≤ …
  --> h2 : ∫ (x : Config 8), gradSqOf 7 F x ≤ e * ∫ (x : Config 8), F x ^ 2
  --> h4 : ∫ (x : Config 8), rep x * F x ^ 2 ≤ e / 2 * ∫ (a : Config 8), F a ^ 2
  linarith
end
theorem main : Facts → Claim (0.0) ∧ ¬Claim (59.00) := fun _=>by
  --> ⊢ Claim 0.0 ∧ ¬Claim 59.00
  have a:=lower
  --> a : M8.groundEnergy ≤ M7.groundEnergy
  have b:=upper
  --> b : quantity ≤ CC + 735 / 32
  unfold Claim quantity CC M7 M8 at *
  --> a : (molecule 8 4 nuclei).groundEnergy ≤ (molecule 7 4 nuclei).groundEnergy
  --> b : (molecule 7 4 nuclei).groundEnergy - (molecule 8 4 nuclei).groundEnergy ≤ 3603 / 100 + 735 / 32
  --> ⊢ 0.0 ≤ (molecule 7 4 nuclei).groundEnergy - (molecule 8 4 nuclei).groundEnergy ∧ ¬59.00 ≤ (molecule 7 4 nuclei).groundEnergy - (molecule 8 4 nuclei).groundEnergy
  constructor <;> linarith
end
```
